# BClF⁺: electron repulsion: bounds proved in Lean

## Problem

I want rigorous lower and upper bounds on the electrons' repulsion energy in the ground state of the ion BClF⁺ (SMILES F[B+]Cl) with one F–B bond stretched to about 2.5 times its length. That is the mean of 1/rᵢⱼ summed over the pairs of electrons, in hartree. The Hamiltonian is the nonrelativistic Coulomb one, with fixed point nuclei, whose positions the Lean file below gives in bohr. If the lowest level is degenerate, I want the least value over its real wave functions.

## Result

The exact value is between 0 and 452.041.

## The claim in Lean 4

```lean
import Mathlib

open MeasureTheory

abbrev Space := EuclideanSpace ℝ (Fin 3)

/-- `N` quantum particles: their masses, their potential energy, and a condition on their wave function. -/
structure Particles (N : ℕ) where
  mass : Fin N → ℝ
  potential : (Fin N → Space) → ℝ
  Allowed : ((Fin N → Space) → ℝ) → Prop

def Particles.IsState {N : ℕ} (S : Particles N) (ψ : (Fin N → Space) → ℝ) : Prop :=
  ContDiff ℝ (⊤ : ℕ∞) ψ ∧ HasCompactSupport ψ ∧ S.Allowed ψ ∧ ∫ x, ψ x ^ 2 = 1

noncomputable def kinetic {N : ℕ} (mass : Fin N → ℝ) (ψ : (Fin N → Space) → ℝ)
    (x : Fin N → Space) : ℝ :=
  ∑ i, ∑ k, fderiv ℝ ψ x (Pi.single i (EuclideanSpace.single k 1)) ^ 2 / (2 * mass i)

noncomputable def Particles.energy {N : ℕ} (S : Particles N) (ψ : (Fin N → Space) → ℝ) : ℝ :=
  ∫ x, (kinetic S.mass ψ x + S.potential x * ψ x ^ 2)

noncomputable def Particles.groundEnergy {N : ℕ} (S : Particles N) : ℝ :=
  sInf (S.energy '' {ψ | S.IsState ψ})

/-- The Pauli principle for electrons, of which the first `up` have spin up and the rest spin down. -/
def Pauli {N : ℕ} (up : ℕ) (ψ : (Fin N → Space) → ℝ) : Prop :=
  ∀ i j : Fin N, i ≠ j → (i.val < up ↔ j.val < up) → ∀ x, ψ (x ∘ Equiv.swap i j) = -ψ x

/-- The Coulomb energy of electrons at `x`, among nuclei given as (charge, position). -/
noncomputable def coulomb {N : ℕ} (nuclei : List (ℝ × Space)) (x : Fin N → Space) : ℝ :=
  ∑ i, ((∑ j ∈ Finset.Iio i, 1 / ‖x i - x j‖) - (nuclei.map fun n => n.1 / ‖x i - n.2‖).sum)

/-- The Coulomb repulsion of the nuclei, with each pair counted once. -/
noncomputable def nuclearRepulsion : List (ℝ × Space) → ℝ
  | [] => 0
  | n :: rest => (rest.map fun m => n.1 * m.1 / ‖n.2 - m.2‖).sum + nuclearRepulsion rest

/-- `N` electrons, `up` of them with spin up, among fixed nuclei. -/
noncomputable def molecule (N up : ℕ) (nuclei : List (ℝ × Space)) : Particles N where
  mass _ := 1
  potential x := coulomb nuclei x + nuclearRepulsion nuclei
  Allowed := Pauli up

/-- The same particles, with a further condition on their wave function. -/
def Particles.restrict {N : ℕ} (S : Particles N) (P : ((Fin N → Space) → ℝ) → Prop) : Particles N :=
  { S with Allowed := fun ψ => S.Allowed ψ ∧ P ψ }

/-- The same particles, with `V` added to their potential energy. -/
def Particles.perturb {N : ℕ} (S : Particles N) (V : (Fin N → Space) → ℝ) : Particles N :=
  { S with potential := fun x => S.potential x + V x }

/-- The energy levels, by the min-max principle. They are counted from 0, with multiplicity. -/
noncomputable def Particles.level {N : ℕ} (S : Particles N) (k : ℕ) : ℝ :=
  sInf {E | ∃ ψ : Fin (k + 1) → (Fin N → Space) → ℝ, ∀ c : Fin (k + 1) → ℝ, ∑ a, c a ^ 2 = 1 →
    S.IsState (∑ a, c a • ψ a) ∧ S.energy (∑ a, c a • ψ a) ≤ E}

noncomputable def mean {N : ℕ} (f ψ : (Fin N → Space) → ℝ) : ℝ :=
  ∫ x, f x * ψ x ^ 2

/-- The value of `A` in the ground state, or its least value if there are several: the lower limit of
`A ψ` as the energy of `ψ` tends to the lowest. -/
noncomputable def Particles.groundValue {N : ℕ} (S : Particles N) (A : ((Fin N → Space) → ℝ) → ℝ) : ℝ :=
  sSup {a | ∃ ε > 0, ∀ ψ, S.IsState ψ → S.energy ψ ≤ S.groundEnergy + ε → a ≤ A ψ}

/-- The sum of `g` of the distance over the pairs of electrons, with each pair counted once. -/
noncomputable def pairSum {N : ℕ} (g : ℝ → ℝ) (x : Fin N → Space) : ℝ :=
  ∑ i, ∑ j ∈ Finset.Iio i, g ‖x i - x j‖

noncomputable def nuclei : List (ℝ × Space) :=
  [(9, !₂[0, 0, -5.768]), (5, !₂[0, 0, 0.104]), (17, !₂[0, 0, 3.023])]

noncomputable def quantity : ℝ :=
  (molecule 30 15 nuclei).groundValue (mean (pairSum fun r => 1 / r))

def Claim (bound : ℝ) : Prop :=
  bound ≤ quantity
```

## Numerical facts

These assertions were checked in ball arithmetic. The proof assumes them, as the proposition `Facts` about exact real numbers, with their definitions in the namespace `Numerics`. A body of `...` stands for an array in the certificate.

```python
# Left out here: 66 repetitive lines, which define qm_gauss_derivative, qm_gauss_coefficient, qm_boys_down, qm_hermite_coulomb, qm_expansion, qm_product, qm_overlap, qm_slopes, qm_triple, ex, cz, ax and more.

def ce(p: Nat, k: Nat) -> Real:
    return cz(p) if k == 2 else 0
def an(p: Nat, k: Nat) -> Nat:
    return 1 if ax(p) == k else 0
@table(58,58)
def ov(p: Nat, q: Nat) -> Real:
    return prod(qm_overlap(ex(p),ce(p,k),an(p,k),ex(q),ce(q,k),an(q,k)) for k in range(3))
@table(58,58,3,3)
def ee(p: Nat, q: Nat, k: Nat, t: Nat) -> Real:
    return qm_product(ex(p),ce(p,k),an(p,k),ex(q),ce(q,k),an(q,k),t)
@table(58,58,3)
def pc(p: Nat, q: Nat, k: Nat) -> Real:
    return (ex(p)*ce(p,k)+ex(q)*ce(q,k))/(ex(p)+ex(q))
@table(15,15)
def ww(i: Nat, j: Nat) -> Real:
    return 0 if j < i else sum(co(j,p)*sum(ov(p,q)*co(i,q) for q in range(58)) for p in range(58))-sum(ww(k,j)*ww(k,i)/ww(k,k) for k in range(i))
@table(15,58)
def uu(i: Nat, p: Nat) -> Real:
    return (co(i,p)-sum(ww(k,i)/sqrt(ww(k,k))*uu(k,p) for k in range(i)))/sqrt(ww(i,i))
@table(58,58)
def dm(p: Nat, q: Nat) -> Real:
    return sum(uu(i,p)*uu(i,q) for i in range(15))
def nu(p: Nat, q: Nat, z: Real) -> Real:
    return 2*pi/(ex(p)+ex(q))*sum(ee(p,q,0,t)*sum(ee(p,q,1,u)*sum(ee(p,q,2,v)* qm_hermite_coulomb(ex(p)+ex(q),t,u,v,pc(p,q,0)-0,pc(p,q,1)-0,pc(p,q,2)-z) for v in range(an(p,2)+an(q,2)+1)) for u in range(an(p,1)+an(q,1)+1)) for t in range(an(p,0)+an(q,0)+1))
def hh(p: Nat, q: Nat) -> Real:
    return sum(prod(qm_slopes(ex(p),ce(p,k),an(p,k),ex(q),ce(q,k),an(q,k)) if k == j else qm_overlap(ex(p),ce(p,k),an(p,k),ex(q),ce(q,k),an(q,k)) for k in range(3))/2 for j in range(3))-(9*nu(p,q,-5.768)+5*nu(p,q,0.104)+17*nu(p,q,3.023))
def gg(p: Nat, q: Nat, r: Nat, s: Nat) -> Real:
    a = ex(p)+ex(q)
    b = ex(r)+ex(s)
    return 2*pi**2*sqrt(pi/(a+b))/(a*b)*sum(ee(p,q,0,t)*sum(ee(p,q,1,u)*sum(ee(p,q,2,v)* sum(ee(r,s,0,i)*sum(ee(r,s,1,j)*sum(ee(r,s,2,k)*((-1)**(i+j+k)*qm_hermite_coulomb(a*b/(a+b),t+i,u+j,v+k,pc(p,q,0)-pc(r,s,0),pc(p,q,1)-pc(r,s,1),pc(p,q,2)-pc(r,s,2))) for k in range(an(r,2)+an(s,2)+1)) for j in range(an(r,1)+an(s,1)+1)) for i in range(an(r,0)+an(s,0)+1)) for v in range(an(p,2)+an(q,2)+1)) for u in range(an(p,1)+an(q,1)+1)) for t in range(an(p,0)+an(q,0)+1))
def ty(p: Nat) -> Nat:
    return min(ax(p),2)
def en() -> Real:
    return sum((dm(p,q)+dm(p,q))*hh(p,q) for p in range(58) for q in range(58))+sum(((dm(p,q)+dm(p,q))*(dm(r,s)+dm(r,s))-dm(p,s)*dm(q,r)-dm(p,s)*dm(q,r))*gg(p,q,r,s) if (ty(p)==ty(q) and ty(r)==ty(s)) or (ty(p)==ty(s) and ty(q)==ty(r)) else 0 for p in range(58) for q in range(58) for r in range(58) for s in range(58))/2
assert all(0<ex(p) for p in range(58))
assert all(0<ww(i,i) for i in range(15))
assert all(ty(p)==ty(q) or dm(p,q)==0 for p in range(58) for q in range(58))
assert show(en()) < -636.7

def ra(a: Real, b: Real, z: Real) -> Real:
    return pi/2/(b-a)*(max(a,min(b,z))-a)
def sw(a: Real, b: Real, z: Real) -> Real:
    return 0 if z<=a else 1 if b<=z else sin(ra(a,b,z))**2
def sl(a: Real, b: Real, l: Real, r: Real) -> Real:
    return 0 if r<a or b<l else (pi/2/(b-a))**2
def di(c: Real, l: Real, r: Real) -> Real:
    return max(l-c,c-r)
def tm(w: Real, d: Real) -> Real:
    return (1-w)/d if 0<d else 0
def gr(i: Nat) -> Real:
    return real(i)/1000-5.76803
def wf(l: Real, r: Real) -> Real:
    return (1-sw(0.11,2.475,r))*(1-sw(-5.655,0.1,r))
def wb(l: Real, r: Real) -> Real:
    return (1-sw(0.11,2.475,r))*sw(-5.655,0.1,l)
def wc(l: Real, r: Real) -> Real:
    return sw(0.11,2.475,l)
assert all((0<di(-5.768,gr(i),gr(i+1)) or wf(gr(i),gr(i+1))==1) and (0<di(0.104,gr(i),gr(i+1)) or wb(gr(i),gr(i+1))==1) and (0<di(3.023,gr(i),gr(i+1)) or wc(gr(i),gr(i+1))==1) and 9*tm(wf(gr(i),gr(i+1)),di(-5.768,gr(i),gr(i+1)))+5*tm(wb(gr(i),gr(i+1)),di(0.104,gr(i),gr(i+1)))+17*tm(wc(gr(i),gr(i+1)),di(3.023,gr(i),gr(i+1)))+(sl(0.11,2.475,gr(i),gr(i+1))+sl(-5.655,0.1,gr(i),gr(i+1)))/2 <= 3.1*wf(gr(i),gr(i+1))+17.06*wb(gr(i),gr(i+1))+4.134*wc(gr(i),gr(i+1)) for i in range(8792))
```

The certificate's arrays, by value or by size: ex: 58; cz: 58; ax: 58; co: 15 × 58.

The calls to `show` printed:

```text
[-636.7402975721654141462738 +/- 2.70e-23]
```

## Proof

Comments that start with `-->` or `/->` are Lean's own output: what is new in the first goal and its hypotheses before the next tactic, apart from very long entries. In them, … is a subterm that hasn't changed since that goal or hypothesis was last shown.

```lean
-- Left out here: 1339 repetitive declarations (Config, unit, unitOf, …, Facts).
section
section
open QM Numerics Finset
noncomputable def VV (y:Space):ℝ := -(9*(1/‖y-!₂[0,0,-5.768]‖)+5*(1/‖y-!₂[0,0,0.104]‖)+17*(1/‖y-!₂[0,0,3.023]‖))
lemma VVe (y:Space): -(nuclei.map fun n=>n.1/‖y-n.2‖).sum=VV y := by
  simp only [nuclei,VV,List.map,List.sum_cons,List.sum_nil];/-> ⊢ -(9 / ‖y - !₂[0, 0, -5.768]‖ + (5 / ‖y - !₂[0, 0, 0.104]‖ + (17 / ‖y - !₂[0, 0, 3.023]‖ + 0))) = -(9 * (1 / ‖y - !₂[0, 0, -5.768]‖) + 5 * (1 / ‖y - !₂[0, 0, 0.104]‖) + 17 * (1 / ‖y - !₂[0, 0, 3.023]‖)) -/ ring
@[fun_prop] lemma VVw : Weight VV := by unfold VV;fun_prop
noncomputable def bas (p:ℕ) := gto (ex p) (.toLp 2 fun k=>ce p k) (fun k=>an p k)
lemma upp (h:U.Facts): (molecule 30 15 nuclei).groundEnergy<nuclearRepulsion nuclei-636.7 := by
  obtain ⟨h1,h2,h3,h4⟩:=h
  --> h1 : ∀ p < 58, 0 < ex p;  h2 : ∀ i < 15, 0 < ww i i
  --> h3 : ∀ p < 58, ∀ q < 58, ty p = ty q ∨ dm p q = 0;  h4 : en < -636.7 ∧ True
  have hb:∀p<58,Trial (bas p):=fun p hp=>by have:=h1 p hp;unfold bas;/-> p : ℕ;  hp : p < 58;  this : 0 < ex p  ⊢ Trial (gto (ex p) (WithLp.toLp 2 fun k => ce p ↑k) fun k => an p ↑k) -/ fun_prop (disch:=assumption)
  have ps:=fun p hp q hq=>add_pos (h1 p hp) (h1 q hq)
  --> ps : ∀ p < 58, ∀ q < 58, 0 < ex p + ex q
  have o:=orbitals_of_gramSchmidt (n:=15) (U:=uu) hb ov co ww
    (fun p hp q hq=>by rw [bas,bas,gto_overlap (ps p hp q hq),ov,prod_range])
    (fun j _ i hi=>by rw [ww];/-> j : ℕ;  x✝ : j < 15;  i : ℕ;  hi : i ≤ j  ⊢ (if j < i then 0 else ∑ p ∈ range 58, co j p * ∑ q ∈ range 58, ov p q * co i q - ∑ k ∈ range i, ww k j * ww k i / ww k k) = ∑ p ∈ range 58, co j p * ∑ q ∈ range 58, ov p q * co i q - ∑ k ∈ range i, ww k j * ww k i / ww k k -/ simp [not_lt.2 hi,Finset.sum_attach (range i) (fun k=>ww k j*ww k i/ww k k)])
    (fun i p=>by rw [uu]) h2
  --> o : Orbitals 15 (combine 58 bas uu)
  obtain ⟨t,pa,n⟩:=occupy_spec (N:=30) o o rfl
  --> t : Trial (occupy 30 15 (combine 58 bas uu) (combine 58 bas uu))
  --> pa : Pauli 15 (occupy 30 15 (combine 58 bas uu) (combine 58 bas uu))
  --> n : ∫ (x : Config 30), occupy 30 15 (combine 58 bas uu) (combine 58 bas uu) x ^ 2 = 1
  apply (regular_molecule _ _ _).groundEnergy_lt ((smoothable_pauli 15).admits t pa)
  --> ⊢ (molecule 30 15 nuclei).energy (occupy 30 15 (combine 58 bas uu) (combine 58 bas uu)) < (nuclearRepulsion nuclei - 636.7) * ∫ (x : Config 30), occupy 30 15 (combine 58 bas uu) (combine 58 bas uu) x ^ 2
  rw [n,←form_self,(elements_molecule 30 15 nuclei).density (P:=dm) (Q:=dm) hb o o rfl (fun _ _=>rfl) (fun _ _=>rfl)]
  have k:∀c a b:ℝ,a+b=en→c+a+b<(c-636.7)*1:=by intros;/-> c✝ a✝¹ b✝ : ℝ;  a✝ : a✝¹ + b✝ = en  ⊢ c✝ + a✝¹ + b✝ < (c✝ - 636.7) * 1 -/ linarith
  apply k
  --> ⊢ ∑ p ∈ range 58, ∑ q ∈ range 58, (dm p q + dm p q) * form₁ (fun y => -(List.map (fun n => n.1 / ‖y - n.2‖) nuclei).sum) (bas p) (bas q) + (∑ p ∈ range 58, ∑ q ∈ range 58, ∑ r ∈ range 58, ∑ s ∈ range 58, ((dm p q + dm p q) * (dm r s + dm r s) - dm p s * dm q r - dm p s * dm q r) * ∫ (y : Space) (z : Space), (bas p * bas q) y * (bas r * bas s) z / ‖y - z‖) / 2 = en
  unfold en
  --> ⊢ … = ∑ p ∈ range 58, ∑ q ∈ range 58, (dm p q + dm p q) * hh p q + (∑ p ∈ range 58, ∑ q ∈ range 58, ∑ r ∈ range 58, ∑ s ∈ range 58, if ty p = ty q ∧ ty r = ty s ∨ ty p = ty s ∧ ty q = ty r then ((dm p q + dm p q) * (dm r s + dm r s) - dm p s * dm q r - dm p s * dm q r) * gg p q r s else 0) / 2
  refine congrArg₂ (fun a b:ℝ=>a+b/2) ?_ ?_
  --> ⊢ ∑ p ∈ range 58, ∑ q ∈ range 58, (dm p q + dm p q) * form₁ (fun y => -(List.map (fun n => n.1 / ‖y - n.2‖) nuclei).sum) (bas p) (bas q) = ∑ p ∈ range 58, ∑ q ∈ range 58, (dm p q + dm p q) * hh p q
  · refine sum_congr rfl fun p hp=>sum_congr rfl fun q hq=>congrArg _ ?_
    --> p : ℕ;  hp : p ∈ range 58;  q : ℕ;  hq : q ∈ range 58
    --> ⊢ form₁ (fun y => -(List.map (fun n => n.1 / ‖y - n.2‖) nuclei).sum) (bas p) (bas q) = hh p q
    rw [mem_range] at hp hq
    --> hp : p < 58;  hq : q < 58
    have a:=hb p hp
    --> a : Trial (bas p)
    have b:=hb q hq
    --> b : Trial (bas q)
    have c (z:ℝ):∫x,1/‖x-!₂[0,0,z]‖*(bas p x*bas q x)=nu p q z:=by
      rw [bas,bas,gto_coulomb (ps p hp q hq)];simp only [hermiteCoulomb_eq];rfl
    simp only [VVe]
    --> ⊢ form₁ (fun y => VV y) (bas p) (bas q) = hh p q
    rw [form₁_eq VVw a b,hh,sub_eq_add_neg]
    --> ⊢ ∑ k, (∫ (x : Space), pd (unit k) (bas p) x * pd (unit k) (bas q) x) / 2 + ∫ (x : Space), VV x * (bas p x * bas q x) = ∑ j ∈ range 3, (∏ k ∈ range 3, if k = j then qm_slopes (ex p) (ce p k) (an p k) (ex q) (ce q k) (an q k) else qm_overlap (ex p) (ce p k) (an p k) (ex q) (ce q k) (an q k)) / 2 + -(9 * nu p q (-5.768) + 5 * nu p q 0.104 + 17 * nu p q 3.023)
    refine congrArg₂ _ ?_ ?_
    --> ⊢ ∑ k, (∫ (x : Space), pd (unit k) (bas p) x * pd (unit k) (bas q) x) / 2 = ∑ j ∈ range 3, (∏ k ∈ range 3, if k = j then qm_slopes (ex p) (ce p k) (an p k) (ex q) (ce q k) (an q k) else qm_overlap (ex p) (ce p k) (an p k) (ex q) (ce q k) (an q k)) / 2
    · simp only [bas,gto_slopes (ps p hp q hq),sum_range,prod_range,Fin.val_inj]
    --> ⊢ ∫ (x : Space), VV x * (bas p x * bas q x) = -(9 * nu p q (-5.768) + 5 * nu p q 0.104 + 17 * nu p q 3.023)
    · simp (disch:=fun_prop) only [VV,neg_mul,add_mul,mul_assoc,integral_neg,integral_add,integral_const_mul,c]
  --> ⊢ ∑ p ∈ range 58, … = ∑ p ∈ range 58, …
  · refine sum_congr rfl fun p hp=>sum_congr rfl fun q hq=>sum_congr rfl fun r hr=>sum_congr rfl fun s hs=>?_
    --> p : ℕ;  hp : p ∈ range 58;  q : ℕ;  hq : q ∈ range 58;  r : ℕ;  hr : r ∈ range 58;  s : ℕ
    --> hs : s ∈ range 58
    --> ⊢ ((dm p q + dm p q) * (dm r s + dm r s) - dm p s * dm q r - dm p s * dm q r) * ∫ (y : Space) (z : Space), (bas p * bas q) y * (bas r * bas s) z / ‖y - z‖ = if ty p = ty q ∧ ty r = ty s ∨ ty p = ty s ∧ ty q = ty r then ((dm p q + dm p q) * (dm r s + dm r s) - dm p s * dm q r - dm p s * dm q r) * gg p q r s else 0
    rw [mem_range] at hp hq hr hs
    --> hp : p < 58;  hq : q < 58;  hr : r < 58;  hs : s < 58
    split_ifs with c
    --> c : ty p = ty q ∧ ty r = ty s ∨ ty p = ty s ∧ ty q = ty r
    --> ⊢ ((dm p q + dm p q) * (dm r s + dm r s) - dm p s * dm q r - dm p s * dm q r) * ∫ (y : Space) (z : Space), (bas p * bas q) y * (bas r * bas s) z / ‖y - z‖ = ((dm p q + dm p q) * (dm r s + dm r s) - dm p s * dm q r - dm p s * dm q r) * gg p q r s
    · refine congrArg _ ?_
      --> ⊢ ∫ (y : Space) (z : Space), (bas p * bas q) y * (bas r * bas s) z / ‖y - z‖ = gg p q r s
      simp only [Pi.mul_apply,bas]
      --> ⊢ ∫ (y : Space) (z : Space), gto (ex p) (WithLp.toLp 2 fun k => ce p ↑k) (fun k => an p ↑k) y * gto (ex q) (WithLp.toLp 2 fun k => ce q ↑k) (fun k => an q ↑k) y * (gto (ex r) (WithLp.toLp 2 fun k => ce r ↑k) (fun k => an r ↑k) z * gto (ex s) (WithLp.toLp 2 fun k => ce s ↑k) (fun k => an s ↑k) z) / ‖y - z‖ = gg p q r s
      rw [gto_repulsion (ps p hp q hq) (ps r hr s hs)];simp only [hermiteCoulomb_eq];rfl
    --> c : ¬(ty p = ty q ∧ ty r = ty s ∨ ty p = ty s ∧ ty q = ty r)
    --> ⊢ ((dm p q + dm p q) * (dm r s + dm r s) - dm p s * dm q r - dm p s * dm q r) * ∫ (y : Space) (z : Space), (bas p * bas q) y * (bas r * bas s) z / ‖y - z‖ = 0
    · have z:=fun p q (c:¬ty p=ty q) hp hq=>(h3 p hp q hq).resolve_left c
      --> z : ∀ (p q : ℕ), ¬ty p = ty q → p < 58 → q < 58 → dm p q = 0
      simp only [not_or,not_and_or] at c
      --> c : (¬ty p = ty q ∨ ¬ty r = ty s) ∧ (¬ty p = ty s ∨ ¬ty q = ty r)
      rcases c with ⟨a|a,b|b⟩ <;> simp [z _ _ a ‹_› ‹_›,z _ _ b ‹_› ‹_›]
end
end

-- Module L
def L.Facts : Prop :=
  (∀ «i» : ℕ, «i» < (8792 : ℕ) → ((((0 : ℝ) < (Numerics.«di» (-(5.768 : ℝ)) (Numerics.«gr» «i») (Numerics.«gr» («i» + (1 : ℕ))))) ∨ ((Numerics.«wf» (Numerics.«gr» «i») (Numerics.«gr» («i» + (1 : ℕ)))) = (1 : ℝ))) ∧ ((((0 : ℝ) < (Numerics.«di» (0.104 : ℝ) (Numerics.«gr» «i») … (the rest restates the numerics in Lean)
section
section
set_option maxHeartbeats 1000000
open QM Numerics Finset Real
lemma swe {a b:ℝ} (h:a<b) (z):sw a b z=sin (ra a b z)^2:=by
  unfold sw;split_ifs with c d
  --> c : z ≤ a  ⊢ 0 = sin (ra a b z) ^ 2
  · simp [ra,c]
  --> c : ¬z ≤ a;  d : b ≤ z  ⊢ 1 = sin (ra a b z) ^ 2
  · simp [ra,d,h.le,(sub_pos.2 h).ne']
  --> c : ¬z ≤ a;  d : ¬b ≤ z  ⊢ sin (ra a b z) ^ 2 = sin (ra a b z) ^ 2
  · rfl
lemma swm {a b x y:ℝ} (h:a<b) (k:x ≤ y):0 ≤ sw a b x∧sw a b x ≤ sw a b y∧sw a b y ≤ 1:=by
  simp only [swe h]
  --> ⊢ 0 ≤ sin (ra a b x) ^ 2 ∧ sin (ra a b x) ^ 2 ≤ sin (ra a b y) ^ 2 ∧ sin (ra a b y) ^ 2 ≤ 1
  have p:=sub_pos.2 h
  --> p : 0 < b - a
  have q:=pi_pos
  --> q : 0 < π
  have A:0 ≤ ra a b x:=mul_nonneg (by positivity) (by simp)
  have B:ra a b x ≤ ra a b y:=by unfold ra;/-> ⊢ π / 2 / (b - a) * (max a (min b x) - a) ≤ π / 2 / (b - a) * (max a (min b y) - a) -/ gcongr
  have C:ra a b y ≤ π/2:=calc
    _  ≤ π/2/(b-a)*(b-a):=by unfold ra;gcongr;/-> ⊢ max a (min b y) ≤ b -/ simp [h.le]
    _ =_:=by field_simp
  exact ⟨sq_nonneg _,pow_le_pow_left₀ (sin_nonneg_of_nonneg_of_le_pi A (by linarith)) (sin_le_sin_of_le_of_le_pi_div_two (by linarith) C B) 2,sin_sq_le_one _⟩
lemma rad {a b z:ℝ} (h:a<b) (ha:z≠a) (hb:z≠b):∃d,HasDerivAt (ra a b) d z∧∀l r,(a<z→z<b→l ≤ z∧z ≤ r)→d^2 ≤ sl a b l r:=by
  have n l r:(0:ℝ)^2 ≤ sl a b l r:=by unfold sl;/-> ⊢ 0 ^ 2 ≤ if r < a ∨ b < l then 0 else (π / 2 / (b - a)) ^ 2 -/ split_ifs <;> simp [sq_nonneg]
  rcases ha.lt_or_gt with A|A
  --> A : z < a
  · refine ⟨0,(hasDerivAt_const z (0:ℝ)).congr_of_eventuallyEq ?_,fun l r _=>n l r⟩
    --> ⊢ ra a b =ᶠ[nhds z] fun x => 0
    filter_upwards [gt_mem_nhds A] with y k;/-> y : ℝ;  k : y < a  ⊢ ra a b y = 0 -/ simp [ra,k.le]
  --> A : a < z
  rcases hb.lt_or_gt with B|B
  --> B : z < b
  · refine ⟨_,(((hasDerivAt_id z).sub_const a).const_mul (π/2/(b-a))).congr_of_eventuallyEq ?_,fun l r k=>?_⟩
    --> ⊢ ra a b =ᶠ[nhds z] fun y => π / 2 / (b - a) * (id y - a)
    · filter_upwards [lt_mem_nhds A,gt_mem_nhds B] with y k j;/-> y : ℝ;  k : a < y;  j : y < b  ⊢ ra a b y = π / 2 / (b - a) * (id y - a) -/ simp [ra,k.le,j.le]
    --> l r : ℝ;  k : a < z → z < b → l ≤ z ∧ z ≤ r  ⊢ (π / 2 / (b - a) * 1) ^ 2 ≤ sl a b l r
    · rw [sl,if_neg (by grind),mul_one]
  --> B : b < z
  · refine ⟨0,(hasDerivAt_const z (ra a b b)).congr_of_eventuallyEq ?_,fun l r _=>n l r⟩
    --> ⊢ ra a b =ᶠ[nhds z] fun x => ra a b b
    filter_upwards [lt_mem_nhds B] with y k;/-> y : ℝ;  k : b < y  ⊢ ra a b y = ra a b b -/ simp [ra,k.le]
lemma tmb {c l r w v:ℝ} (x:Space) (h:0<di c l r∨w=1) (a:w ≤ v) (b:v ≤ 1) (hc:-5.768 ≤ c∧c ≤ 3.023)
 (L:l ≤ max (-5.768) (min 3.023 (x 2))) (R:max (-5.768) (min 3.023 (x 2)) ≤ r):(1-v)*(1/‖x-!₂[0,0,c]‖) ≤ tm w (di c l r):=by
  unfold tm;split_ifs with d
  --> d : 0 < di c l r  ⊢ (1 - v) * (1 / ‖x - !₂[0, 0, c]‖) ≤ (1 - w) / di c l r
  · have k:|x 2-c| ≤ ‖x-!₂[0,0,c]‖:=PiLp.norm_apply_le (x-!₂[0,0,c]) 2
    rw [mul_one_div]
    --> ⊢ (1 - v) / ‖x - !₂[0, 0, c]‖ ≤ (1 - w) / di c l r
    refine div_le_div₀ (by linarith) (by linarith) d (le_trans ?_ k)
    --> ⊢ di c l r ≤ |x.ofLp 2 - c|
    clear k h d;unfold di;/-> ⊢ max (l - c) (c - r) ≤ |x.ofLp 2 - c| -/ grind
  --> d : ¬0 < di c l r  ⊢ (1 - v) * (1 / ‖x - !₂[0, 0, c]‖) ≤ 0
  · have:v=1:=by linarith [h.resolve_left d]
    simp [this]
noncomputable def ch (a:Fin 3) (z:ℝ):ℝ:=![cos (ra 0.11 2.475 z)*cos (ra (-5.655) 0.1 z),cos (ra 0.11 2.475 z)*sin (ra (-5.655) 0.1 z),sin (ra 0.11 2.475 z)] a
noncomputable def chi (a:Fin 3) (x:Space):=ch a (x 2)
@[fun_prop] lemma cht (a):Tempered (chi a):=by
  unfold chi ch ra;/-> ⊢ Tempered fun x => ![cos (π / 2 / (2.475 - 0.11) * (max 0.11 (min 2.475 (x.ofLp 2)) - 0.11)) * cos (π / 2 / (0.1 - -5.655) * (max (-5.655) (min 0.1 (x.ofLp 2)) - -5.655)), cos (π / 2 / (2.475 - 0.11) * (max 0.11 (min 2.475 (x.ofLp 2)) - 0.11)) * sin (π / 2 / (0.1 - -5.655) * (max (-5.655) (min 0.1 (x.ofLp 2)) - -5.655)), sin (π / 2 / (2.475 - 0.11) * (max 0.11 (min 2.475 (x.ofLp 2)) - 0.11))] a -/ fin_cases a <;> simp <;> fun_prop
lemma gsq {a d} {x:Space} (h:HasDerivAt (ch a) d (x 2)):gradSq (chi a) x=d^2:=by
  unfold gradSq chi
  --> ⊢ ∑ k, pd (unit k) (fun x => ch a (x.ofLp 2)) x ^ 2 = d ^ 2
  simp [pd_comp (f:=fun y:Space=>y 2) h (by fun_prop),pd_coord]
noncomputable def ZZ:Fin 3→ℝ:=![9,5,17]
noncomputable def CC:Fin 3→ℝ:=![3.1,17.06,4.134]
noncomputable def RR:Fin 3→Space:=![!₂[0,0,-5.768],!₂[0,0,0.104],!₂[0,0,3.023]]
lemma ptw (h:L.Facts) (x:Space) (n1:x 2≠0.11) (n2:x 2≠2.475) (n3:x 2≠-5.655) (n4:x 2≠0.1):
 ∑a,(-ZZ a/‖x-RR a‖-CC a)*chi a x^2+∑a,gradSq (chi a) x/2 ≤ VV x:=by
  obtain ⟨i,hi,l,r⟩:∃i<8792,gr i ≤ max (-5.768) (min 3.023 (x 2))∧max (-5.768) (min 3.023 (x 2)) ≤ gr (i+1):=by
    set z:ℝ:=max (-5.768) (min 3.023 (x 2))
    --> ⊢ ∃ i < 8792, gr i ≤ z ∧ z ≤ gr (i + 1)
    have a:-5.768 ≤ z:=le_max_left _ _
    have b:z ≤ 3.023:=max_le (by norm_num) (min_le_left _ _)
    have p:0 ≤ (z+5.76803)*1000:=by linarith
    refine ⟨⌊(z+5.76803)*1000⌋₊,(Nat.floor_lt p).2 (by push_cast;linarith),?_,?_⟩ <;> unfold gr <;> push_cast <;> linarith [Nat.floor_le p,Nat.lt_floor_add_one ((z+5.76803)*1000)]
  obtain ⟨f,b,c,H⟩:=h.1 i hi
  --> f : 0 < di (-5.768) (gr i) (gr (i + 1)) ∨ wf (gr i) (gr (i + 1)) = 1
  --> b : 0 < di 0.104 (gr i) (gr (i + 1)) ∨ wb (gr i) (gr (i + 1)) = 1
  --> c : 0 < di 3.023 (gr i) (gr (i + 1)) ∨ wc (gr i) (gr (i + 1)) = 1
  --> H : 9 * tm (wf (gr i) (gr (i + 1))) (di (-5.768) (gr i) (gr (i + 1))) + 5 * tm (wb (gr i) (gr (i + 1))) (di 0.104 (gr i) (gr (i + 1))) + 17 * tm (wc (gr i) (gr (i + 1))) (di 3.023 (gr i) (gr (i + 1))) + (sl 0.11 2.475 (gr i) (gr (i + 1)) + sl (-5.655) 0.1 (gr i) (gr (i + 1))) / 2 ≤ 3.1 * wf (gr i) (gr (i + 1)) + 17.06 * wb (gr i) (gr (i + 1)) + 4.134 * wc (gr i) (gr (i + 1))
  have A:(0.11:ℝ)<2.475:=by norm_num
  have B:(-5.655:ℝ)<0.1:=by norm_num
  obtain ⟨d,D,d2⟩:=rad A n1 n2
  --> d : ℝ;  D : HasDerivAt (ra 0.11 2.475) d (x.ofLp 2)
  --> d2 : ∀ (l r : ℝ), (0.11 < x.ofLp 2 → x.ofLp 2 < 2.475 → l ≤ x.ofLp 2 ∧ x.ofLp 2 ≤ r) → d ^ 2 ≤ sl 0.11 2.475 l r
  obtain ⟨e,E,e2⟩:=rad B n3 n4
  --> e : ℝ;  E : HasDerivAt (ra (-5.655) 0.1) e (x.ofLp 2)
  --> e2 : ∀ (l r : ℝ), (-5.655 < x.ofLp 2 → x.ofLp 2 < 0.1 → l ≤ x.ofLp 2 ∧ x.ofLp 2 ≤ r) → e ^ 2 ≤ sl (-5.655) 0.1 l r
  have ins (p:-5.768 ≤ x 2) (q:x 2 ≤ 3.023):gr i ≤ x 2∧x 2 ≤ gr (i+1):=by
    rw [min_eq_right q,max_eq_right p] at l r;/-> l : gr i ≤ x.ofLp 2;  r : x.ofLp 2 ≤ gr (i + 1) -/ exact ⟨l,r⟩
  replace d2:=d2 _ _ fun _ _=>ins (by linarith) (by linarith)
  --> d2 : d ^ 2 ≤ sl 0.11 2.475 (gr i) (gr (i + 1))
  replace e2:=e2 _ _ fun _ _=>ins (by linarith) (by linarith)
  --> e2 : e ^ 2 ≤ sl (-5.655) 0.1 (gr i) (gr (i + 1))
  have cl (a b p q z:ℝ) (h:a<b) (j:p ≤ a) (k:b ≤ q):sw a b (max p (min q z))=sin (ra a b z)^2:=by
    have:max a (min b (max p (min q z)))=max a (min b z):=by clear * - h j k;grind
    rw [swe h,ra,this,ra]
  obtain ⟨p0,p1,-⟩:=swm A l
  --> p0 : 0 ≤ sw 0.11 2.475 (gr i)
  --> p1 : sw 0.11 2.475 (gr i) ≤ sw 0.11 2.475 (max (-5.768) (min 3.023 (x.ofLp 2)))
  obtain ⟨-,p2,p3⟩:=swm A r
  --> p2 : sw 0.11 2.475 (max (-5.768) (min 3.023 (x.ofLp 2))) ≤ sw 0.11 2.475 (gr (i + 1))
  --> p3 : sw 0.11 2.475 (gr (i + 1)) ≤ 1
  obtain ⟨q0,q1,-⟩:=swm B l
  --> q0 : 0 ≤ sw (-5.655) 0.1 (gr i)
  --> q1 : sw (-5.655) 0.1 (gr i) ≤ sw (-5.655) 0.1 (max (-5.768) (min 3.023 (x.ofLp 2)))
  obtain ⟨-,q2,q3⟩:=swm B r
  --> q2 : sw (-5.655) 0.1 (max (-5.768) (min 3.023 (x.ofLp 2))) ≤ sw (-5.655) 0.1 (gr (i + 1))
  --> q3 : sw (-5.655) 0.1 (gr (i + 1)) ≤ 1
  rw [cl _ _ _ _ _ (by norm_num) (by norm_num) (by norm_num)] at p1 p2 q1 q2
  --> p1 : sw 0.11 2.475 (gr i) ≤ sin (ra 0.11 2.475 (x.ofLp 2)) ^ 2
  --> p2 : sin (ra 0.11 2.475 (x.ofLp 2)) ^ 2 ≤ sw 0.11 2.475 (gr (i + 1))
  --> q1 : sw (-5.655) 0.1 (gr i) ≤ sin (ra (-5.655) 0.1 (x.ofLp 2)) ^ 2
  --> q2 : sin (ra (-5.655) 0.1 (x.ofLp 2)) ^ 2 ≤ sw (-5.655) 0.1 (gr (i + 1))
  simp only [Fin.sum_univ_three]
  --> ⊢ (-ZZ 0 / ‖x - RR 0‖ - CC 0) * chi 0 x ^ 2 + (-ZZ 1 / ‖x - RR 1‖ - CC 1) * chi 1 x ^ 2 + (-ZZ 2 / ‖x - RR 2‖ - CC 2) * chi 2 x ^ 2 + (gradSq (chi 0) x / 2 + gradSq (chi 1) x / 2 + gradSq (chi 2) x / 2) ≤ VV x
  rw [gsq (a:=0) (D.cos.mul E.cos),gsq (a:=1) (D.cos.mul E.sin),gsq (a:=2) D.sin]
  --> ⊢ … + ((-sin (ra 0.11 2.475 (x.ofLp 2)) * d * cos (ra (-5.655) 0.1 (x.ofLp 2)) + cos (ra 0.11 2.475 (x.ofLp 2)) * (-sin (ra (-5.655) 0.1 (x.ofLp 2)) * e)) ^ 2 / 2 + (-sin (ra 0.11 2.475 (x.ofLp 2)) * d * sin (ra (-5.655) 0.1 (x.ofLp 2)) + cos (ra 0.11 2.475 (x.ofLp 2)) * (cos (ra (-5.655) 0.1 (x.ofLp 2)) * e)) ^ 2 / 2 + (cos (ra 0.11 2.475 (x.ofLp 2)) * d) ^ 2 / 2) ≤ VV x
  simp only [chi,ch,ZZ,CC,RR,Matrix.cons_val,VV]
  --> ⊢ (-9 / ‖x - !₂[0, 0, -5.768]‖ - 3.1) * (cos (ra 0.11 2.475 (x.ofLp 2)) * cos (ra (-5.655) 0.1 (x.ofLp 2))) ^ 2 + (-5 / ‖x - !₂[0, 0, 0.104]‖ - 17.06) * (cos (ra 0.11 2.475 (x.ofLp 2)) * sin (ra (-5.655) 0.1 (x.ofLp 2))) ^ 2 + (-17 / ‖x - !₂[0, 0, 3.023]‖ - 4.134) * sin (ra 0.11 2.475 (x.ofLp 2)) ^ 2 + … ≤ -(9 * (1 / ‖x - !₂[0, 0, -5.768]‖) + 5 * (1 / ‖x - !₂[0, 0, 0.104]‖) + 17 * (1 / ‖x - !₂[0, 0, 3.023]‖))
  generalize ra 0.11 2.475 (x 2)=s at *
  --> s : ℝ;  p1 : sw 0.11 2.475 (gr i) ≤ sin s ^ 2;  p2 : sin s ^ 2 ≤ sw 0.11 2.475 (gr (i + 1))
  --> ⊢ (-9 / ‖x - !₂[0, 0, -5.768]‖ - 3.1) * (cos s * cos (ra (-5.655) 0.1 (x.ofLp 2))) ^ 2 + … * (cos s * sin (ra (-5.655) 0.1 (x.ofLp 2))) ^ 2 + … * sin s ^ 2 + ((-sin s * d * cos (ra (-5.655) 0.1 (x.ofLp 2)) + cos s * …) ^ 2 / 2 + (-sin s * d * sin (ra (-5.655) 0.1 (x.ofLp 2)) + cos s * …) ^ 2 / 2 + (cos s * d) ^ 2 / 2) ≤ …
  generalize ra (-5.655) 0.1 (x 2)=t at *
  --> t : ℝ;  q1 : sw (-5.655) 0.1 (gr i) ≤ sin t ^ 2;  q2 : sin t ^ 2 ≤ sw (-5.655) 0.1 (gr (i + 1))
  --> ⊢ (-9 / ‖x - !₂[0, 0, -5.768]‖ - 3.1) * (cos s * cos t) ^ 2 + … * (cos s * sin t) ^ 2 + … + ((-sin s * d * cos t + cos s * (-sin t * e)) ^ 2 / 2 + (-sin s * d * sin t + cos s * (cos t * e)) ^ 2 / 2 + (cos s * d) ^ 2 / 2) ≤ …
  have F:=tmb (v:=(1-sin s^2)*(1-sin t^2)) x f (by apply mul_le_mul <;> linarith) (by apply mul_le_one₀ <;> linarith) (by norm_num) l r
  --> F : (1 - (1 - sin s ^ 2) * (1 - sin t ^ 2)) * (1 / ‖x - !₂[0, 0, -5.768]‖) ≤ tm (wf (gr i) (gr (i + 1))) (di (-5.768) (gr i) (gr (i + 1)))
  have G:=tmb (v:=(1-sin s^2)*sin t^2) x b (by apply mul_le_mul <;> linarith) (by apply mul_le_one₀ <;> linarith) (by norm_num) l r
  --> G : (1 - (1 - sin s ^ 2) * sin t ^ 2) * (1 / ‖x - !₂[0, 0, 0.104]‖) ≤ tm (wb (gr i) (gr (i + 1))) (di 0.104 (gr i) (gr (i + 1)))
  have K:=tmb x c p1 (by linarith) (by norm_num) l r
  --> K : (1 - sin s ^ 2) * (1 / ‖x - !₂[0, 0, 3.023]‖) ≤ tm (wc (gr i) (gr (i + 1))) (di 3.023 (gr i) (gr (i + 1)))
  have I:(-sin s*d*cos t+cos s*(-sin t*e))^2+(-sin s*d*sin t+cos s*(cos t*e))^2+(cos s*d)^2=d^2+e^2-(sin s*e)^2:=by
    ring_nf;simp only [cos_sq'];/-> ⊢ sin s ^ 2 * d ^ 2 * (1 - sin t ^ 2) + sin s ^ 2 * d ^ 2 * sin t ^ 2 + d ^ 2 * (1 - sin s ^ 2) + (1 - sin t ^ 2) * (1 - sin s ^ 2) * e ^ 2 + (1 - sin s ^ 2) * sin t ^ 2 * e ^ 2 = -(sin s ^ 2 * e ^ 2) + d ^ 2 + e ^ 2 -/ ring
  rw [mul_pow (cos s) (cos t),mul_pow (cos s) (sin t),cos_sq' s,cos_sq' t]
  --> ⊢ (-9 / ‖x - !₂[0, 0, -5.768]‖ - 3.1) * ((1 - sin s ^ 2) * (1 - sin t ^ 2)) + … * ((1 - sin s ^ 2) * sin t ^ 2) + … + … ≤ …
  have X:wf (gr i) (gr (i+1)) ≤ (1-sin s^2)*(1-sin t^2):=by apply mul_le_mul <;> linarith
  have Y:wb (gr i) (gr (i+1)) ≤ (1-sin s^2)*sin t^2:=by apply mul_le_mul <;> linarith
  have W:wc (gr i) (gr (i+1)) ≤ sin s^2:=p1
  linear_combination 9*F+3.1*X+17.06*Y+4.134*W+5*G+17*K+H+I/2+d2/2+e2/2+(sq_nonneg (sin s*e))/2
lemma aez (c:ℝ):∀ᵐx:Space,x 2≠c:=
  (PiLp.volume_preserving_ofLp (Fin 3)).quasiMeasurePreserving.ae (Measure.ae_eval_ne (fun _:Fin 3=>(volume:Measure ℝ)) 2 c)
lemma loc (h:L.Facts) {u:Space→ℝ} (hu:Trial u):
 ∑a,(form₁ (fun x=> -ZZ a/‖x-RR a‖) (fun x=>chi a x*u x) (fun x=>chi a x*u x)-CC a*∫x,(chi a x*u x)^2) ≤ form₁ VV u u:=by
  have I:=ims_form₁ (V:=fun _=>0) (by fun_prop) univ (fun a _=>cht a) (fun x=>by simp [Fin.sum_univ_three,chi,ch,mul_pow,cos_sq'];ring) hu
  --> I : (∑ a, form₁ (fun x => 0) (fun x => chi a x * u x) fun x => chi a x * u x) = form₁ (fun x => 0 + ∑ a, gradSq (chi a) x / 2) u u
  have W:Weight fun x=>∑a,gradSq (chi a) x/2:=by unfold gradSq;/-> ⊢ Weight fun x => ∑ a, (∑ k, pd (unit k) (chi a) x ^ 2) / 2 -/ fun_prop
  have J:∫x,(∑a,(-ZZ a/‖x-RR a‖*(chi a x*u x*(chi a x*u x))-CC a*(chi a x*u x)^2)+(∑a,gradSq (chi a) x/2)*(u x*u x)) ≤ ∫x,VV x*(u x*u x):=by
    apply integral_mono_ae (by fun_prop) (by fun_prop)
    --> ⊢ (fun x => …) ≤ᵐ[volume] fun x => VV x * (u x * u x)
    filter_upwards [aez 0.11,aez 2.475,aez (-5.655),aez 0.1] with x a b c d
    --> x : Space;  a : x.ofLp 2 ≠ 0.11;  b : x.ofLp 2 ≠ 2.475;  c : x.ofLp 2 ≠ -5.655;  d : x.ofLp 2 ≠ 0.1
    --> ⊢ … ≤ VV x * (u x * u x)
    have:=mul_le_mul_of_nonneg_right (ptw h x a b c d) (sq_nonneg (u x))
    --> this : (∑ a, (-ZZ a / ‖x - RR a‖ - CC a) * chi a x ^ 2 + ∑ a, gradSq (chi a) x / 2) * u x ^ 2 ≤ VV x * u x ^ 2
    simp only [Fin.sum_univ_three] at this ⊢
    --> this : ((-ZZ 0 / ‖x - RR 0‖ - CC 0) * chi 0 x ^ 2 + (-ZZ 1 / ‖x - RR 1‖ - CC 1) * chi 1 x ^ 2 + (-ZZ 2 / ‖x - RR 2‖ - CC 2) * chi 2 x ^ 2 + (gradSq (chi 0) x / 2 + gradSq (chi 1) x / 2 + gradSq (chi 2) x / 2)) * u x ^ 2 ≤ VV x * u x ^ 2
    --> ⊢ -ZZ 0 / ‖x - RR 0‖ * (chi 0 x * u x * (chi 0 x * u x)) - CC 0 * (chi 0 x * u x) ^ 2 + (-ZZ 1 / ‖x - RR 1‖ * (chi 1 x * u x * (chi 1 x * u x)) - CC 1 * (chi 1 x * u x) ^ 2) + (-ZZ 2 / ‖x - RR 2‖ * (chi 2 x * u x * (chi 2 x * u x)) - CC 2 * (chi 2 x * u x) ^ 2) + (gradSq (chi 0) x / 2 + gradSq (chi 1) x / 2 + gradSq (chi 2) x / 2) * (u x * u x) ≤ VV x * (u x * u x)
    linear_combination this
  simp (disch:=fun_prop) only [integral_add,integral_finsetSum,integral_sub,integral_const_mul] at J
  --> J : ∑ x, ((∫ (a : Space), -ZZ x / ‖a - RR x‖ * (chi x a * u a * (chi x a * u a))) - CC x * ∫ (a : Space), (chi x a * u a) ^ 2) + ∫ (a : Space), (∑ a_1, gradSq (chi a_1) a / 2) * (u a * u a) ≤ ∫ (x : Space), VV x * (u x * u x)
  simp (disch:=fun_prop) only [form₁_eq,zero_add,zero_mul,integral_zero] at I ⊢
  --> I : ∑ x, (∑ k, (∫ (x_1 : Space), pd (unit k) (fun x_2 => chi x x_2 * u x_2) x_1 * pd (unit k) (fun x_2 => chi x x_2 * u x_2) x_1) / 2 + 0) = ∑ k, (∫ (x : Space), pd (unit k) u x * pd (unit k) u x) / 2 + ∫ (x : Space), (∑ a, gradSq (chi a) x / 2) * (u x * u x)
  --> ⊢ ∑ x, ((∑ k, (∫ (x_1 : Space), pd (unit k) (fun x_2 => chi x x_2 * u x_2) x_1 * pd (unit k) (fun x_2 => chi x x_2 * u x_2) x_1) / 2 + ∫ (x_1 : Space), -ZZ x / ‖x_1 - RR x‖ * (chi x x_1 * u x_1 * (chi x x_1 * u x_1))) - CC x * ∫ (x_1 : Space), (chi x x_1 * u x_1) ^ 2) ≤ ∑ k, (∫ (x : Space), pd (unit k) u x * pd (unit k) u x) / 2 + ∫ (x : Space), VV x * (u x * u x)
  simp only [sum_add_distrib,sum_sub_distrib,sum_const_zero] at I J ⊢
  --> I : ∑ x, … + 0 = …;  J : ((∑ x, ∫ (a : Space), …) - ∑ x, …) + … ≤ ∫ (x : Space), VV x * (u x * u x)
  --> ⊢ (∑ x, … + ∑ x, …) - ∑ x, … ≤ …
  linarith
lemma bare (h:L.Facts) {ψ:Config 30→ℝ} (T:Test ψ) (P:Pauli 15 ψ) (n:∫x,ψ x^2=1) (s) (hs:spinCount 30 15 s=15):
 -544.37 ≤ ∑i with spin 15 i=s,((∫x,gradSqOf i ψ x)/2+∫x,VV (x i)*ψ x^2):=by
  let N:Fin 3→ℕ:=![1,1,2]
  let t:Fin 3→ℝ:=![0.771,1,1]
  let w (a) (q:ℕ×ℤ×ℕ):=t a*(bohrLevel (ZZ a) (N a)-bohrLevel (ZZ a) (q.2.2+q.1))
  have Z a:0<ZZ a:=by fin_cases a <;> simp [ZZ]
  have tr a n q (k:q∈hydrogenShells n):Trial fun x=>hydrogenState (ZZ a) q (x-RR a):=by
    have:=trial_hydrogenState (Z a) k;/-> this : Trial (hydrogenState (ZZ a) q) -/ fun_prop
  have wp a q (k:q∈hydrogenShells (N a)):0 ≤ w a q:=by
    refine mul_nonneg (by fin_cases a <;> norm_num [t]) (sub_nonneg.2 ?_)
    --> ⊢ bohrLevel (ZZ a) (q.2.2 + q.1) ≤ bohrLevel (ZZ a) (N a)
    have:=(mem_filter.1 k).2.2.le
    --> this : q.2.2 + q.1 ≤ N a
    have:=Z a
    --> this : 0 < ZZ a
    unfold bohrLevel;/-> ⊢ -(ZZ a / (↑(q.2.2 + q.1) + 1)) ^ 2 / 2 ≤ -(ZZ a / (↑(N a) + 1)) ^ 2 / 2 -/ gcongr
  refine le_trans ?_ (filling_squares (e:=-20.19) (t:=univ.sigma fun a=>hydrogenShells (N a)) (w:=fun p=>w p.1 p.2)
    (f:=fun p x=>hydrogenState (ZZ p.1) p.2 (x-RR p.1)*chi p.1 x) s (by norm_num) P T VVw
    (fun p k=>by have:=trial_hydrogenState (Z p.1) (mem_sigma.1 k).2;fun_prop) (fun p k=>wp _ _ (mem_sigma.1 k).2) fun u hu=>?_)
  --> ⊢ -544.37 ≤ (↑(spinCount 30 15 s) * -20.19 - ∑ a ∈ univ.sigma fun a => hydrogenShells (N a), w a.fst a.snd * ∫ (y : Space), (hydrogenState (ZZ a.fst) a.snd (y - RR a.fst) * chi a.fst y) ^ 2) * ∫ (x : Config 30), ψ x ^ 2
  · rw [n,hs,sum_sigma]
    --> ⊢ -544.37 ≤ (↑15 * -20.19 - ∑ a, ∑ s ∈ hydrogenShells (N a), w ⟨a, s⟩.fst ⟨a, s⟩.snd * ∫ (y : Space), (hydrogenState (ZZ ⟨a, s⟩.fst) ⟨a, s⟩.snd (y - RR ⟨a, s⟩.fst) * chi ⟨a, s⟩.fst y) ^ 2) * 1
    have A:∑a,∑q∈hydrogenShells (N a),w a q*∫x,(hydrogenState (ZZ a) q (x-RR a)*chi a x)^2 ≤ ∑a,∑q∈hydrogenShells (N a),w a q:=by
      refine sum_le_sum fun a _=>sum_le_sum fun q k=>mul_le_of_le_one_right (wp a q k) ?_
      --> a : Fin 3;  x✝ : a ∈ univ;  q : ℕ × ℤ × ℕ;  k : q ∈ hydrogenShells (N a)
      --> ⊢ ∫ (x : Space), (hydrogenState (ZZ a) q (x - RR a) * chi a x) ^ 2 ≤ 1
      have o:=hydrogenState_orthonormal (Z a) k k
      --> o : ∫ (x : Space), hydrogenState (ZZ a) q x * hydrogenState (ZZ a) q x = if q = q then 1 else 0
      rw [if_pos rfl,←integral_sub_right_eq_self _ (RR a)] at o
      --> o : ∫ (x : Space), hydrogenState (ZZ a) q (x - RR a) * hydrogenState (ZZ a) q (x - RR a) ∂volume = 1
      have:=trial_hydrogenState (Z a) k
      --> this : Trial (hydrogenState (ZZ a) q)
      rw [←o]
      --> ⊢ … ≤ ∫ (x : Space), hydrogenState (ZZ a) q (x - RR a) * hydrogenState (ZZ a) q (x - RR a) ∂volume
      refine integral_mono (by fun_prop) (by fun_prop) fun x=>?_
      --> x : Space
      --> ⊢ (hydrogenState (ZZ a) q (x - RR a) * chi a x) ^ 2 ≤ hydrogenState (ZZ a) q (x - RR a) * hydrogenState (ZZ a) q (x - RR a)
      have c:chi a x^2 ≤ 1:=(single_le_sum (fun a _=>sq_nonneg (chi a x)) (mem_univ a)).trans_eq (by simp [Fin.sum_univ_three,chi,ch,mul_pow,cos_sq'];/-> ⊢ (1 - sin (ra 0.11 2.475 (x.ofLp 2)) ^ 2) * (1 - sin (ra (-5.655) 0.1 (x.ofLp 2)) ^ 2) + (1 - sin (ra 0.11 2.475 (x.ofLp 2)) ^ 2) * sin (ra (-5.655) 0.1 (x.ofLp 2)) ^ 2 + sin (ra 0.11 2.475 (x.ofLp 2)) ^ 2 = 1 -/ ring)
      dsimp only;rw [mul_pow,←sq];/-> ⊢ hydrogenState (ZZ a) q (x - RR a) ^ 2 * chi a x ^ 2 ≤ hydrogenState (ZZ a) q (x - RR a) ^ 2 -/ exact mul_le_of_le_one_right (sq_nonneg _) c
    have B:∑a,∑q∈hydrogenShells (N a),w a q ≤ 241.52:=by
      simp only [sum_hydrogenShells,Fin.sum_univ_three,w,N,t,ZZ,Matrix.cons_val]
      --> ⊢ ∑ x ∈ range 1, ∑ x_1 ∈ range (2 * x + 1), ∑ x_2 ∈ range (1 - x), 0.771 * (bohrLevel 9 1 - bohrLevel 9 (x_2 + x)) + ∑ x ∈ range 1, ∑ x_1 ∈ range (2 * x + 1), ∑ x_2 ∈ range (1 - x), 1 * (bohrLevel 5 1 - bohrLevel 5 (x_2 + x)) + ∑ x ∈ range 2, ∑ x_1 ∈ range (2 * x + 1), ∑ x_2 ∈ range (2 - x), 1 * (bohrLevel 17 2 - bohrLevel 17 (x_2 + x)) ≤ 241.52
      norm_num [sum_range_succ,bohrLevel]
    push_cast;/-> ⊢ -544.37 ≤ (15 * -20.19 - ∑ x, ∑ x_1 ∈ hydrogenShells (N x), w x x_1 * ∫ (y : Space), (hydrogenState (ZZ x) x_1 (y - RR x) * chi x y) ^ 2) * 1 -/ linarith
  --> u : Space → ℝ;  hu : Test u
  --> ⊢ -20.19 * ∫ (y : Space), u y ^ 2 ≤ form₁ VV u u + ∑ a ∈ univ.sigma fun a => hydrogenShells (N a), w a.fst a.snd * (∫ (y : Space), hydrogenState (ZZ a.fst) a.snd (y - RR a.fst) * chi a.fst y * u y) ^ 2
  · have K a n:=Trial.le_form₁ (f:=fun x=>chi a x*u x) (by fun_prop) (by fun_prop)
      (fun q (k:q∈hydrogenShells n)=>by have:=trial_hydrogenState (Z a) k;fun_prop) (fun g hg=>hydrogen_shells (Z a) (RR a) n hg)
    --> K : ∀ (a : Fin 3) (n : ℕ), (bohrLevel (ZZ a) n * ∫ (x : Space), (chi a x * u x) ^ 2) - ∑ a_1 ∈ hydrogenShells n, (bohrLevel (ZZ a) n - bohrLevel (ZZ a) (a_1.2.2 + a_1.1)) * (∫ (x : Space), hydrogenState (ZZ a) a_1 (x - RR a) * (chi a x * u x)) ^ 2 ≤ form₁ (fun x => -ZZ a / ‖x - RR a‖) (fun x => chi a x * u x) fun x => chi a x * u x
    have A:=loc h hu.trial
    --> A : ∑ a, ((form₁ (fun x => -ZZ a / ‖x - RR a‖) (fun x => chi a x * u x) fun x => chi a x * u x) - CC a * ∫ (x : Space), (chi a x * u x) ^ 2) ≤ form₁ VV u u
    have B:∑a,∫x,(chi a x*u x)^2=∫x,u x^2:=by
      rw [←integral_finsetSum _ (fun _ _=>by fun_prop)];congr 1;ext x
      --> x : Space  ⊢ ∑ i, (chi i x * u x) ^ 2 = u x ^ 2
      simp [Fin.sum_univ_three,chi,ch,mul_pow,cos_sq'];/-> ⊢ (1 - sin (ra 0.11 2.475 (x.ofLp 2)) ^ 2) * (1 - sin (ra (-5.655) 0.1 (x.ofLp 2)) ^ 2) * u x ^ 2 + (1 - sin (ra 0.11 2.475 (x.ofLp 2)) ^ 2) * sin (ra (-5.655) 0.1 (x.ofLp 2)) ^ 2 * u x ^ 2 + sin (ra 0.11 2.475 (x.ofLp 2)) ^ 2 * u x ^ 2 = u x ^ 2 -/ ring
    have p a:0 ≤ ∫x,(chi a x*u x)^2:=integral_nonneg fun _=>sq_nonneg _
    have a:=K 0 0
    --> a : (bohrLevel (ZZ 0) 0 * ∫ (x : Space), (chi 0 x * u x) ^ 2) - ∑ a ∈ hydrogenShells 0, (bohrLevel (ZZ 0) 0 - bohrLevel (ZZ 0) (a.2.2 + a.1)) * (∫ (x : Space), hydrogenState (ZZ 0) a (x - RR 0) * (chi 0 x * u x)) ^ 2 ≤ form₁ (fun x => -ZZ 0 / ‖x - RR 0‖) (fun x => chi 0 x * u x) fun x => chi 0 x * u x
    have b:=K 0 1
    --> b : (bohrLevel (ZZ 0) 1 * ∫ (x : Space), (chi 0 x * u x) ^ 2) - ∑ a ∈ hydrogenShells 1, (bohrLevel (ZZ 0) 1 - bohrLevel (ZZ 0) (a.2.2 + a.1)) * (∫ (x : Space), hydrogenState (ZZ 0) a (x - RR 0) * (chi 0 x * u x)) ^ 2 ≤ form₁ (fun x => -ZZ 0 / ‖x - RR 0‖) (fun x => chi 0 x * u x) fun x => chi 0 x * u x
    have c:=K 1 1
    --> c : (bohrLevel (ZZ 1) 1 * ∫ (x : Space), (chi 1 x * u x) ^ 2) - ∑ a ∈ hydrogenShells 1, (bohrLevel (ZZ 1) 1 - bohrLevel (ZZ 1) (a.2.2 + a.1)) * (∫ (x : Space), hydrogenState (ZZ 1) a (x - RR 1) * (chi 1 x * u x)) ^ 2 ≤ form₁ (fun x => -ZZ 1 / ‖x - RR 1‖) (fun x => chi 1 x * u x) fun x => chi 1 x * u x
    have d:=K 2 2
    --> d : (bohrLevel (ZZ 2) 2 * ∫ (x : Space), (chi 2 x * u x) ^ 2) - ∑ a ∈ hydrogenShells 2, (bohrLevel (ZZ 2) 2 - bohrLevel (ZZ 2) (a.2.2 + a.1)) * (∫ (x : Space), hydrogenState (ZZ 2) a (x - RR 2) * (chi 2 x * u x)) ^ 2 ≤ form₁ (fun x => -ZZ 2 / ‖x - RR 2‖) (fun x => chi 2 x * u x) fun x => chi 2 x * u x
    rw [sum_hydrogenShells,sum_range_zero] at a
    --> a : (bohrLevel (ZZ 0) 0 * ∫ (x : Space), (chi 0 x * u x) ^ 2) - 0 ≤ form₁ (fun x => -ZZ 0 / ‖x - RR 0‖) (fun x => chi 0 x * u x) fun x => chi 0 x * u x
    simp only [sum_sigma,w,mul_assoc,←mul_sum]
    --> ⊢ -20.19 * ∫ (y : Space), u y ^ 2 ≤ form₁ VV u u + ∑ x, t x * ∑ i ∈ hydrogenShells (N x), (bohrLevel (ZZ x) (N x) - bohrLevel (ZZ x) (i.2.2 + i.1)) * (∫ (y : Space), hydrogenState (ZZ x) i (y - RR x) * (chi x y * u y)) ^ 2
    simp only [Fin.sum_univ_three,N,t,ZZ,CC,Matrix.cons_val] at a b c d A B ⊢
    --> a : (bohrLevel 9 0 * ∫ (x : Space), (chi 0 x * u x) ^ 2) - 0 ≤ form₁ (fun x => -9 / ‖x - RR 0‖) (fun x => chi 0 x * u x) fun x => chi 0 x * u x
    --> b : (bohrLevel 9 1 * ∫ (x : Space), (chi 0 x * u x) ^ 2) - ∑ a ∈ hydrogenShells 1, (bohrLevel 9 1 - bohrLevel 9 (a.2.2 + a.1)) * (∫ (x : Space), hydrogenState 9 a (x - RR 0) * (chi 0 x * u x)) ^ 2 ≤ form₁ (fun x => -9 / ‖x - RR 0‖) (fun x => chi 0 x * u x) fun x => chi 0 x * u x
    --> c : (bohrLevel 5 1 * ∫ (x : Space), (chi 1 x * u x) ^ 2) - ∑ a ∈ hydrogenShells 1, (bohrLevel 5 1 - bohrLevel 5 (a.2.2 + a.1)) * (∫ (x : Space), hydrogenState 5 a (x - RR 1) * (chi 1 x * u x)) ^ 2 ≤ form₁ (fun x => -5 / ‖x - RR 1‖) (fun x => chi 1 x * u x) fun x => chi 1 x * u x
    --> d : (bohrLevel 17 2 * ∫ (x : Space), (chi 2 x * u x) ^ 2) - ∑ a ∈ hydrogenShells 2, (bohrLevel 17 2 - bohrLevel 17 (a.2.2 + a.1)) * (∫ (x : Space), hydrogenState 17 a (x - RR 2) * (chi 2 x * u x)) ^ 2 ≤ form₁ (fun x => -17 / ‖x - RR 2‖) (fun x => chi 2 x * u x) fun x => chi 2 x * u x
    --> A : ((form₁ (fun x => -9 / ‖x - RR 0‖) (fun x => chi 0 x * u x) fun x => chi 0 x * u x) - 3.1 * ∫ (x : Space), (chi 0 x * u x) ^ 2) + ((form₁ (fun x => -5 / ‖x - RR 1‖) (fun x => chi 1 x * u x) fun x => chi 1 x * u x) - 17.06 * ∫ (x : Space), (chi 1 x * u x) ^ 2) + ((form₁ (fun x => -17 / ‖x - RR 2‖) (fun x => chi 2 x * u x) fun x => chi 2 x * u x) - 4.134 * ∫ (x : Space), (chi 2 x * u x) ^ 2) ≤ form₁ VV u u
    --> B : ((∫ (x : Space), (chi 0 x * u x) ^ 2) + ∫ (x : Space), (chi 1 x * u x) ^ 2) + ∫ (x : Space), (chi 2 x * u x) ^ 2 = ∫ (x : Space), u x ^ 2
    --> ⊢ (long)
    nth_rw 1 [bohrLevel] at a b c d
    --> a : (-(9 / (↑0 + 1)) ^ 2 / 2 * ∫ (x : Space), (chi 0 x * u x) ^ 2) - 0 ≤ …
    --> b : (-(9 / (↑1 + 1)) ^ 2 / 2 * ∫ (x : Space), (chi 0 x * u x) ^ 2) - … ≤ …
    --> c : (-(5 / (↑1 + 1)) ^ 2 / 2 * ∫ (x : Space), (chi 1 x * u x) ^ 2) - … ≤ …
    --> d : (-(17 / (↑2 + 1)) ^ 2 / 2 * ∫ (x : Space), (chi 2 x * u x) ^ 2) - … ≤ …  ⊢ (long)
    push_cast at a b c d
    --> d : (-(17 / (2 + 1)) ^ 2 / 2 * ∫ (x : Space), (chi 2 x * u x) ^ 2) - … ≤ …
    --> a : (-(9 / (0 + 1)) ^ 2 / 2 * ∫ (x : Space), (chi 0 x * u x) ^ 2) - 0 ≤ …
    --> b : (-(9 / (1 + 1)) ^ 2 / 2 * ∫ (x : Space), (chi 0 x * u x) ^ 2) - … ≤ …
    --> c : (-(5 / (1 + 1)) ^ 2 / 2 * ∫ (x : Space), (chi 1 x * u x) ^ 2) - … ≤ …  ⊢ (long)
    linarith [p 0,p 1,p 2]
lemma fin (h:L.Facts) (k:U.Facts):quantity∈Set.Icc 0 452.04:=by
  apply (regular_molecule _ _ _).groundValue_mem
  --> ⊢ ∀ᶠ (ψ : Config 30 → ℝ) in nearGround (molecule 30 15 nuclei), mean (pairSum fun r => 1 / r) ψ ∈ Set.Icc 0 452.04
  filter_upwards [nearGround_state (upp k)] with ψ ⟨⟨a,b,P,n⟩,E⟩
  --> ψ : Config 30 → ℝ;  a : ContDiff ℝ (↑⊤) ψ;  b : HasCompactSupport ψ
  --> P : (molecule 30 15 nuclei).Allowed ψ;  n : ∫ (x : Fin 30 → Space), ψ x ^ 2 = 1
  --> E : (molecule 30 15 nuclei).energy ψ < nuclearRepulsion nuclei - 636.7
  have T:Test ψ:=⟨a,b⟩
  refine ⟨integral_nonneg fun x=>by unfold pairSum;dsimp;positivity,?_⟩
  --> ⊢ mean (pairSum fun r => 1 / r) ψ ≤ 452.04
  have B:=add_spins (bare h T P n 0 (by decide)) (bare h T P n 1 (by decide))
  --> B : -544.37 + -544.37 ≤ ∑ i, ((∫ (x : Config 30), gradSqOf i ψ x) / 2 + ∫ (x : Config 30), VV (x i) * ψ x ^ 2)
  rw [energy_eq (Weight.molecule _ _) T.trial] at E
  --> E : ∑ i, (∫ (x : Config 30), gradSqOf i ψ x) / (2 * (molecule 30 15 nuclei).mass i) + ∫ (x : Fin 30 → Space), (molecule 30 15 nuclei).potential x * ψ x ^ 2 < nuclearRepulsion nuclei - 636.7
  have e x:(molecule 30 15 nuclei).potential x*ψ x^2=pairSum (fun r=>1/r) x*ψ x^2+∑i,VV (x i)*ψ x^2+nuclearRepulsion nuclei*ψ x^2:=by
    simp only [←sum_mul,←VVe,molecule,coulomb,pairSum,sum_sub_distrib,sum_neg_distrib];/-> ⊢ (∑ x_1, ∑ j < x_1, 1 / ‖x x_1 - x j‖ - ∑ x_1, (List.map (fun n => n.1 / ‖x x_1 - n.2‖) nuclei).sum + nuclearRepulsion nuclei) * ψ x ^ 2 = (∑ x_1, ∑ j < x_1, 1 / ‖x x_1 - x j‖) * ψ x ^ 2 + (-∑ x_1, (List.map (fun n => n.1 / ‖x x_1 - n.2‖) nuclei).sum) * ψ x ^ 2 + nuclearRepulsion nuclei * ψ x ^ 2 -/ ring
  have i1:Integrable fun x=>pairSum (fun r=>1/r) x*ψ x^2:=by unfold pairSum;/-> ⊢ Integrable (fun x => (∑ i, ∑ j < i, (fun r => 1 / r) ‖x i - x j‖) * ψ x ^ 2) volume -/ fun_prop
  have i2 i:Integrable fun x:Config 30=>VV (x i)*ψ x^2:=by unfold VV;/-> ⊢ Integrable (fun x => -(9 * (1 / ‖x i - !₂[0, 0, -5.768]‖) + 5 * (1 / ‖x i - !₂[0, 0, 0.104]‖) + 17 * (1 / ‖x i - !₂[0, 0, 3.023]‖)) * ψ x ^ 2) volume -/ fun_prop
  have i3:=integrable_finsetSum univ fun i _=>i2 i
  --> i3 : Integrable (fun a => ∑ i, VV (a i) * ψ a ^ 2) volume
  simp only [e] at E
  --> E : … + ∫ (x : Fin 30 → Space), pairSum (fun r => 1 / r) x * ψ x ^ 2 + ∑ i, VV (x i) * ψ x ^ 2 + nuclearRepulsion nuclei * ψ x ^ 2 < nuclearRepulsion nuclei - 636.7
  rw [integral_add (by exact i1.add i3) (by fun_prop),integral_add i1 i3,integral_finsetSum _ fun i _=>i2 i,integral_const_mul,n] at E
  --> E : … + (((∫ (a : Fin 30 → Space), pairSum (fun r => 1 / r) a * ψ a ^ 2) + ∑ i, ∫ (a : Config 30), VV (a i) * ψ a ^ 2) + nuclearRepulsion nuclei * 1) < nuclearRepulsion nuclei - 636.7
  simp only [molecule,mul_one] at E
  --> E : ∑ x, (∫ (x_1 : Config 30), gradSqOf x ψ x_1) / 2 + (… + nuclearRepulsion nuclei) < nuclearRepulsion nuclei - 636.7
  rw [sum_add_distrib] at B
  --> B : -544.37 + -544.37 ≤ ∑ x, (∫ (x_1 : Config 30), gradSqOf x ψ x_1) / 2 + ∑ x, ∫ (x_1 : Config 30), VV (x_1 x) * ψ x_1 ^ 2
  unfold mean;/-> ⊢ ∫ (x : Fin 30 → Space), pairSum (fun r => 1 / r) x * ψ x ^ 2 ≤ 452.04 -/ linarith
end
end

-- Module Main
theorem Facts.U (h : _root_.Facts) : U.Facts :=
  ⟨h.1, h.2.1, h.2.2.1, h.2.2.2.1, trivial⟩
theorem Facts.L (h : _root_.Facts) : L.Facts :=
  ⟨h.2.2.2.2.1, trivial⟩
section
theorem main : Facts → Claim (0) ∧ ¬Claim (452.041) := fun h =>
  ⟨(fin h.L h.U).1,fun c=>by have:=(fin h.L h.U).2;unfold Claim at c;/-> c : 452.041 ≤ quantity;  this : quantity ≤ 452.04  ⊢ False -/ linarith⟩
end
```
